# HeN²⁺: fourth level: bounds proved in Lean

## Problem

I want rigorous lower and upper bounds on the fourth lowest energy level, in hartree, of HeN²⁺ with its nuclei 1.8 bohr apart, among states with the symmetry ⁴Σ⁺ (total spin 3/2, orbital angular momentum 0 about the axis, even under reflection in a plane that contains the axis). Each multiplet counts as one level. The Hamiltonian is the nonrelativistic Coulomb one, with fixed point nuclei, and the energy includes their repulsion. The Lean file below gives their positions in bohr.

## Result

The exact value is between -132.174 and 7.7781.

## The claim in Lean 4

```lean
import Mathlib

open MeasureTheory

abbrev Space := EuclideanSpace ℝ (Fin 3)

/-- `N` quantum particles: their masses, their potential energy, and a condition on their wave function. -/
structure Particles (N : ℕ) where
  mass : Fin N → ℝ
  potential : (Fin N → Space) → ℝ
  Allowed : ((Fin N → Space) → ℝ) → Prop

def Particles.IsState {N : ℕ} (S : Particles N) (ψ : (Fin N → Space) → ℝ) : Prop :=
  ContDiff ℝ (⊤ : ℕ∞) ψ ∧ HasCompactSupport ψ ∧ S.Allowed ψ ∧ ∫ x, ψ x ^ 2 = 1

noncomputable def kinetic {N : ℕ} (mass : Fin N → ℝ) (ψ : (Fin N → Space) → ℝ)
    (x : Fin N → Space) : ℝ :=
  ∑ i, ∑ k, fderiv ℝ ψ x (Pi.single i (EuclideanSpace.single k 1)) ^ 2 / (2 * mass i)

noncomputable def Particles.energy {N : ℕ} (S : Particles N) (ψ : (Fin N → Space) → ℝ) : ℝ :=
  ∫ x, (kinetic S.mass ψ x + S.potential x * ψ x ^ 2)

noncomputable def Particles.groundEnergy {N : ℕ} (S : Particles N) : ℝ :=
  sInf (S.energy '' {ψ | S.IsState ψ})

/-- The Pauli principle for electrons, of which the first `up` have spin up and the rest spin down. -/
def Pauli {N : ℕ} (up : ℕ) (ψ : (Fin N → Space) → ℝ) : Prop :=
  ∀ i j : Fin N, i ≠ j → (i.val < up ↔ j.val < up) → ∀ x, ψ (x ∘ Equiv.swap i j) = -ψ x

/-- The Coulomb energy of electrons at `x`, among nuclei given as (charge, position). -/
noncomputable def coulomb {N : ℕ} (nuclei : List (ℝ × Space)) (x : Fin N → Space) : ℝ :=
  ∑ i, ((∑ j ∈ Finset.Iio i, 1 / ‖x i - x j‖) - (nuclei.map fun n => n.1 / ‖x i - n.2‖).sum)

/-- The Coulomb repulsion of the nuclei, with each pair counted once. -/
noncomputable def nuclearRepulsion : List (ℝ × Space) → ℝ
  | [] => 0
  | n :: rest => (rest.map fun m => n.1 * m.1 / ‖n.2 - m.2‖).sum + nuclearRepulsion rest

/-- `N` electrons, `up` of them with spin up, among fixed nuclei. -/
noncomputable def molecule (N up : ℕ) (nuclei : List (ℝ × Space)) : Particles N where
  mass _ := 1
  potential x := coulomb nuclei x + nuclearRepulsion nuclei
  Allowed := Pauli up

/-- The same particles, with a further condition on their wave function. -/
def Particles.restrict {N : ℕ} (S : Particles N) (P : ((Fin N → Space) → ℝ) → Prop) : Particles N :=
  { S with Allowed := fun ψ => S.Allowed ψ ∧ P ψ }

/-- The same particles, with `V` added to their potential energy. -/
def Particles.perturb {N : ℕ} (S : Particles N) (V : (Fin N → Space) → ℝ) : Particles N :=
  { S with potential := fun x => S.potential x + V x }

/-- The energy levels, by the min-max principle. They are counted from 0, with multiplicity. -/
noncomputable def Particles.level {N : ℕ} (S : Particles N) (k : ℕ) : ℝ :=
  sInf {E | ∃ ψ : Fin (k + 1) → (Fin N → Space) → ℝ, ∀ c : Fin (k + 1) → ℝ, ∑ a, c a ^ 2 = 1 →
    S.IsState (∑ a, c a • ψ a) ∧ S.energy (∑ a, c a • ψ a) ≤ E}

noncomputable def mean {N : ℕ} (f ψ : (Fin N → Space) → ℝ) : ℝ :=
  ∫ x, f x * ψ x ^ 2

/-- The value of `A` in the ground state, or its least value if there are several: the lower limit of
`A ψ` as the energy of `ψ` tends to the lowest. -/
noncomputable def Particles.groundValue {N : ℕ} (S : Particles N) (A : ((Fin N → Space) → ℝ) → ℝ) : ℝ :=
  sSup {a | ∃ ε > 0, ∀ ψ, S.IsState ψ → S.energy ψ ≤ S.groundEnergy + ε → a ≤ A ψ}

/-- Fock's condition that the spin can't be raised. With `Pauli up`, it makes the total spin exactly `up - N / 2`. -/
def PureSpin {N : ℕ} (up : ℕ) (ψ : (Fin N → Space) → ℝ) : Prop :=
  ∀ j : Fin N, up ≤ j.val → ∀ x, ψ x = ∑ i : Fin N with i.val < up, ψ (x ∘ Equiv.swap i j)

/-- Applying `g` to all the positions at once multiplies `ψ` by `s`. -/
def HasSign {N : ℕ} (g : Space → Space) (s : ℝ) (ψ : (Fin N → Space) → ℝ) : Prop :=
  ∀ x, ψ (g ∘ x) = s * ψ x

noncomputable def rotateAboutZ (θ : ℝ) (r : Space) : Space :=
  !₂[Real.cos θ * r 0 - Real.sin θ * r 1, Real.sin θ * r 0 + Real.cos θ * r 1, r 2]

/-- `ψ` combines only the total orbital angular momenta `m` and `-m` about the z axis. -/
def HasAxialMomentum {N : ℕ} (m : ℕ) (ψ : (Fin N → Space) → ℝ) : Prop :=
  ∀ θ x, ψ (rotateAboutZ θ ∘ x) + ψ (rotateAboutZ (-θ) ∘ x) = 2 * Real.cos (m * θ) * ψ x

noncomputable def nuclei : List (ℝ × Space) :=
  [(7, !₂[0, 0, -0.4]), (2, !₂[0, 0, 1.4])]

noncomputable def states : Particles 7 :=
  (molecule 7 5 nuclei).restrict fun ψ =>
    PureSpin 5 ψ ∧
    HasAxialMomentum 0 ψ ∧
    HasSign (fun r => !₂[r 0, -r 1, r 2]) 1 ψ

noncomputable def quantity : ℝ :=
  states.level 3

def Claim (bound : ℝ) : Prop :=
  bound ≤ quantity
```

## Numerical facts

These assertions were checked in ball arithmetic. The proof assumes them, as the proposition `Facts` about exact real numbers, with their definitions in the namespace `Numerics`. A body of `...` stands for an array in the certificate.

```python
def D(p:Real,q:Real,t:Real,r:Real)->Real:
    return 1+p*r+q*r**2+t*r**6
def K(z:Real,p:Real,q:Real,t:Real,l:Real,h:Real)->Real:
    return z*((p+q*h+t*h**5)/D(p,q,t,l))+z*((p+2*q*h+6*t*h**5)/D(p,q,t,l))/D(p,q,t,l)/2+(z/D(p,q,t,l))**2/2
def R(i:Nat)->Real:
    return (real(i)/1000)**2
def B(z:Real,p:Real,q:Real,t:Real,i:Nat)->Real:
    return K(z,p,q,t,R(i),R(i+1)) if i<5000 else z*(1/R(i))+z*(6/R(i))/D(p,q,t,R(i))/2+(z/D(p,q,t,R(i)))**2/2
def w(r:Real)->Real:
    return max(1.5954-1.5954*1.5954*r,-1.5954)
assert all((i<5000 and j<5000 and R(i+1)+R(j+1)<1.7999999) or B(7,0.3364,0.4253,3.778,i)+B(2,0.7415,6.4673,33.9338,j)+7/D(0.3364,0.4253,3.778,R(i))*(2/D(0.7415,6.4673,33.9338,R(j)))-6*(w(R(i+1)) if i<5000 else -1.5954)<=19.9931 for i in range(5001) for j in range(5001))
```

## Proof

Comments that start with `-->` or `/->` are Lean's own output: what is new in the first goal and its hypotheses before the next tactic, apart from very long entries. In them, … is a subterm that hasn't changed since that goal or hypothesis was last shown.

```lean
noncomputable section
open Numerics Filter Topology
lemma cell (r:ℝ) (h:0<r): ∃i<5001, R i ≤ r ∧ (i<5000 → r ≤ R (i+1)) := by
 have a:=Real.sq_sqrt h.le
 --> a : √r ^ 2 = r
 refine ⟨min ⌊√r*1000⌋₊ 5000,by omega,?_,fun k=>?_⟩
 --> ⊢ R (min ⌊√r * 1000⌋₊ 5000) ≤ r
 · refine le_trans ?_ a.le
   --> ⊢ R (min ⌊√r * 1000⌋₊ 5000) ≤ √r ^ 2
   unfold R; gcongr
   --> ⊢ ↑(min ⌊√r * 1000⌋₊ 5000) / 1000 ≤ √r
   rw [div_le_iff₀ (by norm_num)]
   --> ⊢ ↑(min ⌊√r * 1000⌋₊ 5000) ≤ √r * 1000
   exact (Nat.cast_le.2 (min_le_left _ _)).trans (Nat.floor_le (by positivity))
 --> k : min ⌊√r * 1000⌋₊ 5000 < 5000  ⊢ r ≤ R (min ⌊√r * 1000⌋₊ 5000 + 1)
 · refine a.ge.trans ?_
   --> ⊢ √r ^ 2 ≤ R (min ⌊√r * 1000⌋₊ 5000 + 1)
   rw [min_eq_left (by omega)]
   --> ⊢ √r ^ 2 ≤ R (⌊√r * 1000⌋₊ + 1)
   unfold R; gcongr; push_cast; /-> ⊢ √r ≤ (↑⌊√r * 1000⌋₊ + 1) / 1000 -/ linarith [Nat.lt_floor_add_one (√r*1000)]
lemma kb (z p q t:ℝ) (H:0<z∧0<p∧0<q∧0<t) {r:ℝ} {i} (h:0 < r) (a:R i ≤ r) (b : i < 5000 → r ≤ R (i+1)): K z p q t r r ≤ B z p q t i := by
 obtain ⟨hz,hp,hq,ht⟩:=H
 --> hz : 0 < z;  hp : 0 < p;  hq : 0 < q;  ht : 0 < t
 have : 0 ≤ R i := by unfold R; /-> ⊢ 0 ≤ (↑i / 1000) ^ 2 -/ positivity
 unfold B; split_ifs with c
 --> c : i < 5000  ⊢ K z p q t r r ≤ K z p q t (R i) (R (i + 1))
 · have b:=b c
   --> b : r ≤ R (i + 1)
   have :=h.trans_le b
   --> this : 0 < R (i + 1)
   unfold K D; gcongr
 --> c : ¬i < 5000
 --> ⊢ K z p q t r r ≤ z * (1 / R i) + z * (6 / R i) / D p q t (R i) / 2 + (z / D p q t (R i)) ^ 2 / 2
 · have : 0 < i := by omega
   have : 0<R i := by unfold R; /-> ⊢ 0 < (↑i / 1000) ^ 2 -/ positivity
   unfold K D
   --> ⊢ z * ((p + q * r + t * r ^ 5) / (1 + p * r + q * r ^ 2 + t * r ^ 6)) + z * ((p + 2 * q * r + 6 * t * r ^ 5) / (1 + p * r + q * r ^ 2 + t * r ^ 6)) / (1 + p * r + q * r ^ 2 + t * r ^ 6) / 2 + (z / (1 + p * r + q * r ^ 2 + t * r ^ 6)) ^ 2 / 2 ≤ z * (1 / R i) + z * (6 / R i) / (1 + p * R i + q * R i ^ 2 + t * R i ^ 6) / 2 + (z / (1 + p * R i + q * R i ^ 2 + t * R i ^ 6)) ^ 2 / 2
   gcongr z*?_+z*?_/?_/2+(z/?_)^2/2
   --> ⊢ (p + q * r + t * r ^ 5) / (1 + p * r + q * r ^ 2 + t * r ^ 6) ≤ 1 / R i
   · trans 1/r
     --> ⊢ (p + q * r + t * r ^ 5) / (1 + p * r + q * r ^ 2 + t * r ^ 6) ≤ 1 / r
     · rw [div_le_div_iff₀ (by positivity) h]; /-> ⊢ (p + q * r + t * r ^ 5) * r ≤ 1 * (1 + p * r + q * r ^ 2 + t * r ^ 6) -/ linarith
     --> ⊢ 1 / r ≤ 1 / R i
     · gcongr
   --> ⊢ (p + 2 * q * r + 6 * t * r ^ 5) / (1 + p * r + q * r ^ 2 + t * r ^ 6) ≤ 6 / R i
   · trans 6/r
     --> ⊢ (p + 2 * q * r + 6 * t * r ^ 5) / (1 + p * r + q * r ^ 2 + t * r ^ 6) ≤ 6 / r
     · rw [div_le_div_iff₀ (by positivity) h]; /-> ⊢ (p + 2 * q * r + 6 * t * r ^ 5) * r ≤ 6 * (1 + p * r + q * r ^ 2 + t * r ^ 6) -/ linarith [show 0<5*p*r+4*q*r^2 by positivity]
     --> ⊢ 6 / r ≤ 6 / R i
     · gcongr
   --> ⊢ 1 + p * R i + q * R i ^ 2 + t * R i ^ 6 ≤ 1 + p * r + q * r ^ 2 + t * r ^ 6
   all_goals gcongr
lemma num (F:Facts) {r s:ℝ} (hr:0<r) (hs:0<s) (h:1.8 ≤ r+s): K 7 0.3364 0.4253 3.778 r r+K 2 0.7415 6.4673 33.9338 s s+7/D 0.3364 0.4253 3.778 r*(2/D 0.7415 6.4673 33.9338 s)-6*w r ≤ 19.9931 := by
 obtain ⟨i,hi,a,b⟩:=cell r hr
 --> i : ℕ;  hi : i < 5001;  a : R i ≤ r;  b : i < 5000 → r ≤ R (i + 1)
 obtain ⟨j,hj,c,d⟩:=cell s hs
 --> j : ℕ;  hj : j < 5001;  c : R j ≤ s;  d : j < 5000 → s ≤ R (j + 1)
 have k:=kb 7 0.3364 0.4253 3.778 (by norm_num) hr a b
 --> k : K 7 0.3364 0.4253 3.778 r r ≤ B 7 0.3364 0.4253 3.778 i
 have l:=kb 2 0.7415 6.4673 33.9338 (by norm_num) hs c d
 --> l : K 2 0.7415 6.4673 33.9338 s s ≤ B 2 0.7415 6.4673 33.9338 j
 have : 0 ≤ R i := by unfold R; positivity
 have : 0 ≤ R j := by unfold R; /-> ⊢ 0 ≤ (↑j / 1000) ^ 2 -/ positivity
 have m:7/D 0.3364 0.4253 3.778 r*(2/D 0.7415 6.4673 33.9338 s) ≤ 7/D 0.3364 0.4253 3.778 (R i)*(2/D 0.7415 6.4673 33.9338 (R j)) := by unfold D; /-> ⊢ 7 / (1 + 0.3364 * r + 0.4253 * r ^ 2 + 3.778 * r ^ 6) * (2 / (1 + 0.7415 * s + 6.4673 * s ^ 2 + 33.9338 * s ^ 6)) ≤ 7 / (1 + 0.3364 * R i + 0.4253 * R i ^ 2 + 3.778 * R i ^ 6) * (2 / (1 + 0.7415 * R j + 6.4673 * R j ^ 2 + 33.9338 * R j ^ 6)) -/ gcongr
 have n:(if i<5000 then w (R (i+1)) else -1.5954) ≤ w r := by
  unfold w; split_ifs with u
  --> u : i < 5000
  --> ⊢ max (1.5954 - 1.5954 * 1.5954 * R (i + 1)) (-1.5954) ≤ max (1.5954 - 1.5954 * 1.5954 * r) (-1.5954)
  · have :=b u; /-> this : r ≤ R (i + 1) -/ gcongr
  --> u : ¬i < 5000  ⊢ -1.5954 ≤ max (1.5954 - 1.5954 * 1.5954 * r) (-1.5954)
  · exact le_max_right _ _
 rcases F.1 i (by simpa using hi) j (by simpa using hj) with u|u
 --> u : i < 5000 ∧ j < 5000 ∧ R (i + 1) + R (j + 1) < 1.7999999
 · linarith [b u.1,d u.2.1,u.2.2]
 --> u : (B 7 0.3364 0.4253 3.778 i + B 2 0.7415 6.4673 33.9338 j + 7 / D 0.3364 0.4253 3.778 (R i) * (2 / D 0.7415 6.4673 33.9338 (R j)) - 6 * if i < 5000 then w (R (i + 1)) else -1.5954) ≤ 19.9931
 · linarith
abbrev X := Fin 7 → Space
def ee (i:Fin 7) (k:Fin 3):X := Pi.single i (EuclideanSpace.single k 1)
section
variable {ψ:X→ℝ} (S:states.IsState ψ)
include S
lemma im {f:X→ℝ} (h:Continuous f): Integrable fun x=>f x*ψ x :=
 (h.mul S.1.continuous).integrable_of_hasCompactSupport S.2.1.mul_left
lemma iq {f:X→ℝ} (h:Continuous f): Integrable fun x=>f x*ψ x^2 := by
 simpa [sq,mul_assoc] using im S (h.mul S.1.continuous)
lemma cd (v:X): Continuous fun x=>fderiv ℝ ψ x v := (S.1.continuous_fderiv (by simp)).clm_apply continuous_const
lemma id2 (v:X): Integrable fun x=>fderiv ℝ ψ x v^2 := by
 simp only [sq]
 --> ⊢ Integrable (fun x => (fderiv ℝ ψ x) v * (fderiv ℝ ψ x) v) volume
 exact ((cd S v).mul (cd S v)).integrable_of_hasCompactSupport (S.2.1.fderiv_apply ℝ v).mul_left
lemma ik: Integrable (kinetic states.mass ψ) :=
 integrable_finset_sum _ fun _ _=>integrable_finset_sum _ fun _ _=>(id2 S _).div_const _
lemma ibp {f:X→ℝ} (h:ContDiff ℝ 1 f) (v:X): ∫x,(fderiv ℝ f x v-f x^2)/2*ψ x^2  ≤  ∫x,fderiv ℝ ψ x v^2/(2*1) := by
 have c:=h.continuous
 --> c : Continuous f
 have c':=h.continuous_fderiv (by simp)
 --> c' : Continuous (fderiv ℝ f)
 have d:=S.1.differentiable (by simp)
 --> d : Differentiable ℝ ψ
 have e (x): fderiv ℝ (fun x=>ψ x^2) x v=2*fderiv ℝ ψ x v*ψ x := by
  rw [((d x).hasFDerivAt.pow 2).fderiv]; simp; /-> ⊢ 2 * ψ x * (fderiv ℝ ψ x) v = 2 * (fderiv ℝ ψ x) v * ψ x -/ ring
 have a:=iq S (f:=fun x=>fderiv ℝ f x v) (by fun_prop)
 --> a : Integrable (fun x => (fderiv ℝ f x) v * ψ x ^ 2) volume
 have b:Integrable fun x=>f x*fderiv ℝ (fun x=>ψ x^2) x v := by
  simp only [e,←mul_assoc]; /-> ⊢ Integrable (fun x => f x * 2 * (fderiv ℝ ψ x) v * ψ x) volume -/ exact im S ((c.mul continuous_const).mul (cd S v))
 have k:=integral_mul_fderiv_eq_neg_fderiv_mul_of_integrable a b (iq S c) (fun x _=>h.differentiable (by simp) x) (fun x _=>(d x).pow 2)
 --> k : ∫ (x : X), f x * (fderiv ℝ (fun x => ψ x ^ 2) x) v = -∫ (x : X), (fderiv ℝ f x) v * ψ x ^ 2
 have u:=(id2 S v).div_const (2*1)
 --> u : Integrable (fun x => (fderiv ℝ ψ x) v ^ 2 / (2 * 1)) volume
 have t:=(a.add b).div_const 2
 --> t : Integrable (fun x => ((fun x => (fderiv ℝ f x) v * ψ x ^ 2) + fun x => f x * (fderiv ℝ (fun x => ψ x ^ 2) x) v) x / 2) volume
 have m:=integral_mono (iq S (f:=fun x=>(fderiv ℝ f x v-f x^2)/2) (by fun_prop)) (u.add t) (fun x=>by
  --> x : X
  --> ⊢ … ≤ ((fun x => (fderiv ℝ ψ x) v ^ 2 / (2 * 1)) + fun x => ((fun x => (fderiv ℝ f x) v * ψ x ^ 2) + fun x => f x * (fderiv ℝ (fun x => ψ x ^ 2) x) v) x / 2) x
  simp only [Pi.add_apply,e]; /-> ⊢ … ≤ (fderiv ℝ ψ x) v ^ 2 / (2 * 1) + ((fderiv ℝ f x) v * ψ x ^ 2 + f x * (2 * (fderiv ℝ ψ x) v * ψ x)) / 2 -/ linarith [sq_nonneg (fderiv ℝ ψ x v+f x*ψ x)])
 --> m : ∫ (x : X), ((fderiv ℝ f x) v - f x ^ 2) / 2 * ψ x ^ 2 ≤ ∫ (x : X), ((fun x => (fderiv ℝ ψ x) v ^ 2 / (2 * 1)) + fun x => ((fun x => (fderiv ℝ f x) v * ψ x ^ 2) + fun x => f x * (fderiv ℝ (fun x => ψ x ^ 2) x) v) x / 2) x
 rw [integral_add' u t,integral_div 2,integral_add' a b,k] at m
 --> m : … ≤ (∫ (a : X), (fderiv ℝ ψ a) v ^ 2 / (2 * 1)) + ((∫ (a : X), (fderiv ℝ f a) v * ψ a ^ 2) + -∫ (x : X), (fderiv ℝ f x) v * ψ x ^ 2) / 2
 linarith
end
def rho (n:ℕ) (y:Space):ℝ := √(∑k,y k^2+1/(n+1))
lemma rp (n y):0<rho n y := by unfold rho; positivity
lemma rg (n y):‖y‖ ≤ rho n y := by
 apply Real.le_sqrt_of_sq_le
 rw [EuclideanSpace.real_norm_sq_eq]; exact le_add_of_nonneg_right (by positivity)
lemma rt (y):Tendsto (rho · y) atTop (𝓝 ‖y‖) := by
 simpa [rho,EuclideanSpace.norm_eq] using (tendsto_one_div_add_atTop_nhds_zero_nat.const_add (∑k,y k^2)).sqrt
@[fun_prop] lemma rc (n):ContDiff ℝ 1 (rho n) := ContDiff.sqrt (by fun_prop) (fun _=>by positivity)
def G (z p q t:ℝ) (n:ℕ) (k:Fin 3) (y:Space) := z/D p q t (rho n y)/rho n y*y k
def J (z p q t r:ℝ) := z*(p+2*q*r+6*t*r^5)/D p q t r^2/r^2+z/D p q t r/r^3
lemma field (z p q t:ℝ) (H:0<z∧0<p∧0<q∧0<t) (n): (∀k,ContDiff ℝ 1 (G z p q t n k)) ∧ ∀y,∃d:Fin 3→ℝ,
 (∀k,HasDerivAt (fun s:ℝ=>G z p q t n k (y+s•EuclideanSpace.single k 1)) (d k) 0) ∧
 2*(z/rho n y-K z p q t (rho n y) (rho n y))+(z/D p q t (rho n y))^2 ≤ ∑k,d k ∧
 ‖(z/D p q t (rho n y)/rho n y)•y‖ ≤ z/D p q t (rho n y) := by
 obtain ⟨hz,hp,hq,ht⟩:=H
 --> hz : 0 < z;  hp : 0 < p;  hq : 0 < q;  ht : 0 < t
 have dp (y):0<D p q t (rho n y) := by have:=rp n y; unfold D; /-> this : 0 < rho n y  ⊢ 0 < 1 + p * rho n y + q * rho n y ^ 2 + t * rho n y ^ 6 -/ positivity
 refine ⟨fun k=>((contDiff_const.div (by unfold D; fun_prop) fun y=>(dp y).ne').div (rc n) fun y=>(rp n y).ne').mul (by fun_prop),fun y=>?_⟩
 --> y : Space
 have r:=rp n y
 --> r : 0 < rho n y
 have d:=dp y
 --> d : 0 < D p q t (rho n y)
 refine ⟨fun k=>z/D p q t (rho n y)/rho n y-J z p q t (rho n y)*y k^2,fun k=>?_,?_,?_⟩
 --> k : Fin 3
 --> ⊢ HasDerivAt … ((fun k => z / D p q t (rho n y) / rho n y - J z p q t (rho n y) * y.ofLp k ^ 2) k) 0
 · have l:=(hasDerivAt_id' (0:ℝ)).const_add (y k)
   --> l : HasDerivAt (fun x => y.ofLp k + x) 1 0
   have a:HasDerivAt (fun s:ℝ=>rho n (y+s•EuclideanSpace.single k 1)) (y k/rho n y) 0 := by
    have u:=((HasDerivAt.fun_sum (u:=Finset.univ) fun j _=>(((hasDerivAt_id' (0:ℝ)).mul_const ((EuclideanSpace.single k 1:Space) j)).const_add (y j)).fun_pow 2).add_const (1/((n:ℝ)+1))).sqrt (by positivity)
    --> u : HasDerivAt (fun y_1 => √(∑ i, (y.ofLp i + y_1 * (EuclideanSpace.single k 1).ofLp i) ^ 2 + 1 / (↑n + 1))) ((∑ i, ↑2 * (y.ofLp i + 0 * (EuclideanSpace.single k 1).ofLp i) ^ (2 - 1) * (1 * (EuclideanSpace.single k 1).ofLp i)) / (2 * √(∑ i, (y.ofLp i + 0 * (EuclideanSpace.single k 1).ofLp i) ^ 2 + 1 / (↑n + 1)))) 0
    refine u.congr_deriv ?_
    --> ⊢ (∑ i, ↑2 * (y.ofLp i + 0 * (EuclideanSpace.single k 1).ofLp i) ^ (2 - 1) * (1 * (EuclideanSpace.single k 1).ofLp i)) / (2 * √(∑ i, (y.ofLp i + 0 * (EuclideanSpace.single k 1).ofLp i) ^ 2 + 1 / (↑n + 1))) = y.ofLp k / rho n y
    simp [rho,mul_div_mul_left]
   have b:HasDerivAt (fun s:ℝ=>D p q t (rho n (y+s•EuclideanSpace.single k 1))) _ 0 := (((a.const_mul p).const_add 1).fun_add ((a.fun_pow 2).const_mul q)).fun_add ((a.fun_pow 6).const_mul t)
   --> b : HasDerivAt (fun s => D p q t (rho n (y + s • EuclideanSpace.single k 1))) (p * (y.ofLp k / rho n y) + q * (↑2 * rho n (y + 0 • EuclideanSpace.single k 1) ^ (2 - 1) * (y.ofLp k / rho n y)) + t * (↑6 * rho n (y + 0 • EuclideanSpace.single k 1) ^ (6 - 1) * (y.ofLp k / rho n y))) 0
   have c:=(((hasDerivAt_const (0:ℝ) z).fun_div b (by simpa using d.ne')).fun_div a (by simpa using r.ne')).fun_mul l
   refine (c.congr_deriv ?_).congr_of_eventuallyEq (.of_forall fun s=>by simp [G])
   simp [J]; field_simp; /-> ⊢ y.ofLp k ^ 2 * (-(rho n y * (p + rho n y * q * 2 + rho n y ^ 5 * t * 6)) - D p q t (rho n y)) + rho n y ^ 2 * D p q t (rho n y) = rho n y ^ 2 * D p q t (rho n y) - y.ofLp k ^ 2 * (rho n y * (p + rho n y * q * 2 + rho n y ^ 5 * t * 6) + D p q t (rho n y)) -/ ring
 --> ⊢ … ≤ ∑ k, (fun k => z / D p q t (rho n y) / rho n y - J z p q t (rho n y) * y.ofLp k ^ 2) k
 · rw [Finset.sum_sub_distrib,←Finset.mul_sum,←EuclideanSpace.real_norm_sq_eq]
   --> ⊢ … ≤ ∑ x, z / D p q t (rho n y) / rho n y - J z p q t (rho n y) * ‖y‖ ^ 2
   have j:0 ≤ J z p q t (rho n y) := by unfold J; /-> ⊢ 0 ≤ z * (p + 2 * q * rho n y + 6 * t * rho n y ^ 5) / D p q t (rho n y) ^ 2 / rho n y ^ 2 + z / D p q t (rho n y) / rho n y ^ 3 -/ positivity
   grw [rg n y]
   --> ⊢ … ≤ … - J z p q t (rho n y) * rho n y ^ 2
   apply le_of_eq
   --> ⊢ 2 * (z / rho n y - K z p q t (rho n y) (rho n y)) + (z / D p q t (rho n y)) ^ 2 = ∑ x, z / D p q t (rho n y) / rho n y - J z p q t (rho n y) * rho n y ^ 2
   simp [K,J]; field_simp; unfold D; /-> ⊢ 2 * (1 + p * rho n y + q * rho n y ^ 2 + t * rho n y ^ 6) ^ 2 - rho n y * (2 * (p + rho n y * q + rho n y ^ 5 * t) * (1 + p * rho n y + q * rho n y ^ 2 + t * rho n y ^ 6) + (p + 2 * rho n y * q + rho n y ^ 5 * t * 6) + z) + z * rho n y = (1 + p * rho n y + q * rho n y ^ 2 + t * rho n y ^ 6) * 3 - (rho n y * (p + 2 * rho n y * q + rho n y ^ 5 * t * 6) + (1 + p * rho n y + q * rho n y ^ 2 + t * rho n y ^ 6)) -/ ring
 --> ⊢ ‖(z / D p q t (rho n y) / rho n y) • y‖ ≤ z / D p q t (rho n y)
 · rw [norm_smul,Real.norm_of_nonneg (by positivity)]
   --> ⊢ z / D p q t (rho n y) / rho n y * ‖y‖ ≤ z / D p q t (rho n y)
   grw [rg n y]
   --> ⊢ z / D p q t (rho n y) / rho n y * rho n y ≤ z / D p q t (rho n y)
   rw [div_mul_cancel₀ _ r.ne']
def A1:Space:=!₂[0,0,-0.4]
def A2:Space:=!₂[0,0,1.4]
lemma dA:‖A1-A2‖=1.8 := by
 rw [←sq_eq_sq₀ (norm_nonneg _) (by norm_num),EuclideanSpace.real_norm_sq_eq]
 simp [A1,A2,Fin.sum_univ_three]; norm_num
lemma nu:nuclei=[(7,A1),(2,A2)]:=rfl
lemma pot (x):states.potential x=coulomb nuclei x+70/9 := by
 show _+nuclearRepulsion nuclei=_
 --> ⊢ coulomb nuclei x + nuclearRepulsion nuclei = coulomb nuclei x + 70 / 9
 norm_num [nu,nuclearRepulsion,dA]
def FF (n i k) (x:X):=G 7 0.3364 0.4253 3.778 n k (x i-A1)+G 2 0.7415 6.4673 33.9338 n k (x i-A2)
lemma fc (n i k):ContDiff ℝ 1 (FF n i k) :=
 (((field 7 0.3364 0.4253 3.778 (by norm_num) n).1 k).comp (by fun_prop)).add (((field 2 0.7415 6.4673 33.9338 (by norm_num) n).1 k).comp (by fun_prop))
def W (n i k x):=(fderiv ℝ (FF n i k) x (ee i k)-FF n i k x^2)/2
@[fun_prop] lemma wc (n i k):Continuous (W n i k) := by
 have:=(fc n i k).continuous
 --> this : Continuous (FF n i k)
 have:=(fc n i k).continuous_fderiv (by simp)
 --> this : Continuous (fderiv ℝ (FF n i k))
 unfold W; /-> ⊢ Continuous fun x => ((fderiv ℝ (FF n i k) x) (ee i k) - FF n i k x ^ 2) / 2 -/ fun_prop
lemma wl (F:Facts) (n i x):7/rho n (x i-A1)+2/rho n (x i-A2)-6*w ‖x i-A1‖-19.9931 ≤ ∑k,W n i k x := by
 obtain ⟨d,a,b,c⟩:=(field 7 0.3364 0.4253 3.778 (by norm_num) n).2 (x i-A1)
 --> d : Fin 3 → ℝ
 --> a : ∀ (k : Fin 3), HasDerivAt (fun s => G 7 0.3364 0.4253 3.778 n k (x i - A1 + s • EuclideanSpace.single k 1)) (d k) 0
 --> b : 2 * (7 / rho n (x i - A1) - K 7 0.3364 0.4253 3.778 (rho n (x i - A1)) (rho n (x i - A1))) + (7 / D 0.3364 0.4253 3.778 (rho n (x i - A1))) ^ 2 ≤ ∑ k, d k
 --> c : ‖(7 / D 0.3364 0.4253 3.778 (rho n (x i - A1)) / rho n (x i - A1)) • (x i - A1)‖ ≤ 7 / D 0.3364 0.4253 3.778 (rho n (x i - A1))
 obtain ⟨e,f,g,h⟩:=(field 2 0.7415 6.4673 33.9338 (by norm_num) n).2 (x i-A2)
 --> e : Fin 3 → ℝ
 --> f : ∀ (k : Fin 3), HasDerivAt (fun s => G 2 0.7415 6.4673 33.9338 n k (x i - A2 + s • EuclideanSpace.single k 1)) (e k) 0
 --> g : 2 * (2 / rho n (x i - A2) - K 2 0.7415 6.4673 33.9338 (rho n (x i - A2)) (rho n (x i - A2))) + (2 / D 0.7415 6.4673 33.9338 (rho n (x i - A2))) ^ 2 ≤ ∑ k, e k
 --> h : ‖(2 / D 0.7415 6.4673 33.9338 (rho n (x i - A2)) / rho n (x i - A2)) • (x i - A2)‖ ≤ 2 / D 0.7415 6.4673 33.9338 (rho n (x i - A2))
 have u (k):fderiv ℝ (FF n i k) x (ee i k)=d k+e k := by
  rw [←((fc n i k).differentiable (by simp) x).lineDeriv_eq_fderiv,←((a k).fun_add (f k)).deriv]
  --> ⊢ lineDeriv ℝ (FF n i k) x (ee i k) = deriv (fun i_1 => G 7 0.3364 0.4253 3.778 n k (x i - A1 + i_1 • EuclideanSpace.single k 1) + G 2 0.7415 6.4673 33.9338 n k (x i - A2 + i_1 • EuclideanSpace.single k 1)) 0
  simp [lineDeriv,FF,ee,add_sub_right_comm]
 have t:=norm_sub_le (x i-A2) (x i-A1)
 --> t : ‖x i - A2 - (x i - A1)‖ ≤ ‖x i - A2‖ + ‖x i - A1‖
 rw [sub_sub_sub_cancel_left,dA] at t
 --> t : 1.8 ≤ ‖x i - A2‖ + ‖x i - A1‖
 have m:=num F (rp n (x i-A1)) (rp n (x i-A2)) (by linarith [rg n (x i-A1),rg n (x i-A2)])
 --> m : K 7 0.3364 0.4253 3.778 (rho n (x i - A1)) (rho n (x i - A1)) + K 2 0.7415 6.4673 33.9338 (rho n (x i - A2)) (rho n (x i - A2)) + 7 / D 0.3364 0.4253 3.778 (rho n (x i - A1)) * (2 / D 0.7415 6.4673 33.9338 (rho n (x i - A2))) - 6 * w (rho n (x i - A1)) ≤ 19.9931
 have v:=pow_le_pow_left₀ (norm_nonneg _) (norm_add_le_of_le c h) 2
 --> v : ‖(7 / D 0.3364 0.4253 3.778 (rho n (x i - A1)) / rho n (x i - A1)) • (x i - A1) + (2 / D 0.7415 6.4673 33.9338 (rho n (x i - A2)) / rho n (x i - A2)) • (x i - A2)‖ ^ 2 ≤ (7 / D 0.3364 0.4253 3.778 (rho n (x i - A1)) + 2 / D 0.7415 6.4673 33.9338 (rho n (x i - A2))) ^ 2
 rw [EuclideanSpace.real_norm_sq_eq] at v
 --> v : ∑ i_1, (… + …).ofLp i_1 ^ 2 ≤ …
 change ∑k,FF n i k x^2 ≤ _ at v
 --> v : ∑ k, FF n i k x ^ 2 ≤ …
 have o:w (rho n (x i-A1)) ≤ w ‖x i-A1‖ := by unfold w; gcongr; /-> ⊢ ‖x i - A1‖ ≤ rho n (x i - A1) -/ apply rg
 simp only [W,u,Fin.sum_univ_three] at b g v ⊢
 --> b : … ≤ d 0 + d 1 + d 2;  g : … ≤ e 0 + e 1 + e 2
 --> v : FF n i 0 x ^ 2 + FF n i 1 x ^ 2 + FF n i 2 x ^ 2 ≤ …
 --> ⊢ … ≤ (d 0 + e 0 - FF n i 0 x ^ 2) / 2 + (d 1 + e 1 - FF n i 1 x ^ 2) / 2 + (d 2 + e 2 - FF n i 2 x ^ 2) / 2
 linarith
lemma pair (x y:Space) (h:x≠y):w ‖x-A1‖+w ‖y-A1‖ ≤ 1/‖x-y‖ := by
 have t:=norm_sub_le (x-A1) (y-A1)
 --> t : ‖x - A1 - (y - A1)‖ ≤ ‖x - A1‖ + ‖y - A1‖
 rw [sub_sub_sub_cancel_right] at t
 --> t : ‖x - y‖ ≤ ‖x - A1‖ + ‖y - A1‖
 have p:=norm_pos_iff.2 (sub_ne_zero.2 h)
 --> p : 0 < ‖x - y‖
 have q:2*1.5954-1.5954*1.5954*‖x-y‖ ≤ 1/‖x-y‖ := by rw [le_div_iff₀ p]; /-> ⊢ (2 * 1.5954 - 1.5954 * 1.5954 * ‖x - y‖) * ‖x - y‖ ≤ 1 -/ linarith [sq_nonneg (1.5954*‖x-y‖-1)]
 simp only [w,max_def]
 --> ⊢ ((if 1.5954 - 1.5954 * 1.5954 * ‖x - A1‖ ≤ -1.5954 then -1.5954 else 1.5954 - 1.5954 * 1.5954 * ‖x - A1‖) + if 1.5954 - 1.5954 * 1.5954 * ‖y - A1‖ ≤ -1.5954 then -1.5954 else 1.5954 - 1.5954 * 1.5954 * ‖y - A1‖) ≤ 1 / ‖x - y‖
 split_ifs <;> linarith [one_div_pos.2 p,norm_nonneg (x-A1),norm_nonneg (y-A1)]
lemma an (i j:Fin 7):∀ᵐx:X,j < i → x i≠x j := by
 by_cases h:j < i
 swap; /-> h : ¬j < i -/ simp [h]
 --> h : j < i
 have:=Measure.addHaar_submodule (volume:Measure X) (LinearMap.eqLocus (LinearMap.proj i:X→ₗ[ℝ]Space) (LinearMap.proj j)) (fun e=>by
  --> e : (LinearMap.proj i).eqLocus (LinearMap.proj j) = ⊤  ⊢ False
  have:=Submodule.eq_top_iff'.1 e (ee i 0)
  --> this : ee i 0 ∈ (LinearMap.proj i).eqLocus (LinearMap.proj j)
  simp [ee,h.ne] at this)
 --> this : volume ↑((LinearMap.proj i).eqLocus (LinearMap.proj j)) = 0
 filter_upwards [measure_eq_zero_iff_ae_notMem.1 this] with x a _ using a
lemma low (F:Facts) {ψ} (S:states.IsState ψ):70/9-7*19.9931 ≤ states.energy ψ := by
 unfold Particles.energy
 --> ⊢ 70 / 9 - 7 * 19.9931 ≤ ∫ (x : Fin 7 → Space), kinetic states.mass ψ x + states.potential x * ψ x ^ 2
 by_cases I:Integrable fun x=>kinetic states.mass ψ x+states.potential x*ψ x^2
 swap; rw [integral_undef I]; /-> I : ¬Integrable (fun x => kinetic states.mass ψ x + states.potential x * ψ x ^ 2) volume  ⊢ 70 / 9 - 7 * 19.9931 ≤ 0 -/ norm_num
 --> I : Integrable (fun x => kinetic states.mass ψ x + states.potential x * ψ x ^ 2) volume
 have V:=(integrable_add_iff_integrable_right' (ik S)).1 I
 --> V : Integrable (fun x => states.potential x * ψ x ^ 2) volume
 let c:ℝ:=70/9-7*19.9931
 let u:=fun x=>c*ψ x^2-states.potential x*ψ x^2
 have ic:=iq S (continuous_const (y:=c))
 --> ic : Integrable (fun x => c * ψ x ^ 2) volume
 have iu:Integrable u:=ic.sub V
 let f:=fun n x=>(∑i,∑k,W n i k x)*ψ x^2
 have fi (n):Integrable (f n):=iq S (by fun_prop)
 let l:=fun x:X=>(∑i,(-6*w ‖x i-A1‖-19.9931))*ψ x^2
 have li:Integrable l:=iq S (by unfold w; /-> ⊢ Continuous fun x => ∑ i, (-6 * max (1.5954 - 1.5954 * 1.5954 * ‖x i - A1‖) (-1.5954) - 19.9931) -/ fun_prop)
 have lf (n x):l x ≤ f n x := by
  refine mul_le_mul_of_nonneg_right (Finset.sum_le_sum fun i _=>?_) (sq_nonneg _)
  --> i : Fin 7;  x✝ : i ∈ Finset.univ  ⊢ -6 * w ‖x i - A1‖ - 19.9931 ≤ ∑ k, W n i k x
  linarith [wl F n i x,div_pos (show (0:ℝ)<7 by simp) (rp n (x i-A1)),div_pos two_pos (rp n (x i-A2))]
 have sw (g:Fin 7→Fin 3 → X → ℝ) (h:∀i k,Integrable (g i k)):∫x,∑i,∑k,g i k x=∑i,∑k,∫x,g i k x := by
  rw [integral_finset_sum _ fun i _=>integrable_finset_sum _ fun k _=>h i k]
  --> ⊢ ∑ i, ∫ (a : X), ∑ i_1, g i i_1 a ∂volume = ∑ i, ∑ k, ∫ (x : X), g i k x
  exact Finset.sum_congr rfl fun i _=>integral_finset_sum _ fun k _=>h i k
 have fk (n):∫x,min (f n x) (u x) ≤ ∫x,kinetic states.mass ψ x := by
  refine (integral_mono ((fi n).inf iu) (fi n) inf_le_left).trans ?_
  --> ⊢ ∫ (x : X), f n x ≤ ∫ (x : Fin 7 → Space), kinetic states.mass ψ x
  simp only [f,Finset.sum_mul,kinetic]
  --> ⊢ ∫ (x : X), ∑ x_1, ∑ i, W n x_1 i x * ψ x ^ 2 ≤ ∫ (x : Fin 7 → Space), ∑ i, ∑ k, (fderiv ℝ ψ x) (Pi.single i (EuclideanSpace.single k 1)) ^ 2 / (2 * states.mass i)
  rw [sw _ fun i k=>iq S (wc n i k),sw _ fun i k=>(id2 S _).div_const _]
  --> ⊢ ∑ i, ∑ k, ∫ (x : X), W n i k x * ψ x ^ 2 ≤ ∑ i, ∑ k, ∫ (x : X), …
  exact Finset.sum_le_sum fun i _=>Finset.sum_le_sum fun k _=>ibp S (fc n i k) _
 have T:Tendsto (fun n=>∫x,min (f n x) (u x)) atTop (𝓝 (∫x,u x)) := by
  refine tendsto_integral_of_dominated_convergence (fun x=>|l x|+|u x|) (fun n=>((fi n).inf iu).1) (li.abs.add iu.abs) (fun n=>.of_forall fun x=>?_) ?_
  --> n : ℕ;  x : X  ⊢ ‖min (f n x) (u x)‖ ≤ |l x| + |u x|
  · rw [Real.norm_eq_abs,abs_le,min_def]
    --> ⊢ (-(|l x| + |u x|) ≤ if f n x ≤ u x then f n x else u x) ∧ (if f n x ≤ u x then f n x else u x) ≤ |l x| + |u x|
    split_ifs <;> constructor <;> linarith [lf n x,neg_abs_le (l x),neg_abs_le (u x),le_abs_self (u x),abs_nonneg (l x),abs_nonneg (u x)]
  --> ⊢ ∀ᵐ (a : X), Tendsto (fun n => min (f n a) (u a)) atTop (𝓝 (u a))
  have z (a:Space):∀ᵐx:X,∀i,x i≠a:=ae_all_iff.2 fun i=>Measure.ae_eval_ne (fun _:Fin 7=>(volume:Measure Space)) i a
  filter_upwards [z A1,z A2,ae_all_iff.2 fun i=>ae_all_iff.2 (an i)] with x a b d
  --> x : X;  a : ∀ (i : Fin 7), x i ≠ A1;  b : ∀ (i : Fin 7), x i ≠ A2
  --> d : ∀ (i i_1 : Fin 7), i_1 < i → x i ≠ x i_1  ⊢ Tendsto (fun n => min (f n x) (u x)) atTop (𝓝 (u x))
  have q (z:ℝ) {y a:Space} (h:y≠a):Tendsto (fun n=>z/rho n (y-a)) atTop (𝓝 (z/‖y-a‖)):=tendsto_const_nhds.div (rt _) (by simpa [sub_eq_zero] using h)
  have t:=((tendsto_finset_sum Finset.univ fun i _=>(((q 7 (a i)).add (q 2 (b i))).sub_const (6*w ‖x i-A1‖)).sub_const 19.9931).mul_const (ψ x^2)).min (tendsto_const_nhds (x:=u x))
  --> t : Tendsto (fun b => min ((∑ c, (7 / rho b (x c - A1) + 2 / rho b (x c - A2) - 6 * w ‖x c - A1‖ - 19.9931)) * ψ x ^ 2) (u x)) atTop (𝓝 (min ((∑ c, (7 / ‖x c - A1‖ + 2 / ‖x c - A2‖ - 6 * w ‖x c - A1‖ - 19.9931)) * ψ x ^ 2) (u x)))
  rw [min_eq_right] at t
  --> t : Tendsto … atTop (𝓝 (u x))
  · exact tendsto_of_tendsto_of_tendsto_of_le_of_le t tendsto_const_nhds (fun n=>min_le_min_right _ (mul_le_mul_of_nonneg_right (Finset.sum_le_sum fun i _=>wl F n i x) (sq_nonneg _))) fun n=>min_le_right _ _
  --> ⊢ u x ≤ (∑ c, (7 / ‖x c - A1‖ + 2 / ‖x c - A2‖ - 6 * w ‖x c - A1‖ - 19.9931)) * ψ x ^ 2
  simp only [u,←sub_mul]
  --> ⊢ (c - states.potential x) * ψ x ^ 2 ≤ …
  refine mul_le_mul_of_nonneg_right ?_ (sq_nonneg _)
  --> ⊢ c - states.potential x ≤ ∑ c, (7 / ‖x c - A1‖ + 2 / ‖x c - A2‖ - 6 * w ‖x c - A1‖ - 19.9931)
  have p:=Finset.sum_le_sum (s:=.univ) fun i _=>Finset.sum_le_sum fun j h=>pair _ _ (d i j (Finset.mem_Iio.1 h))
  --> p : ∑ i, ∑ i_1 < i, (w ‖x i - A1‖ + w ‖x i_1 - A1‖) ≤ ∑ i, ∑ i_1 < i, 1 / ‖x i - x i_1‖
  have e (g:Fin 7→ℝ):∑i,∑j∈Finset.Iio i,(g i+g j)=6*∑i,g i := by
   simp only [←Finset.filter_gt_eq_Iio,Finset.sum_filter,Fin.sum_univ_seven]
   simp; /-> ⊢ g 1 + g 0 + (g 2 + g 0 + (g 2 + g 1)) + (g 3 + g 0 + (g 3 + g 1) + (g 3 + g 2)) + (g 4 + g 0 + (g 4 + g 1) + (g 4 + g 2) + (g 4 + g 3)) + (g 5 + g 0 + (g 5 + g 1) + (g 5 + g 2) + (g 5 + g 3) + (g 5 + g 4)) + (g 6 + g 0 + (g 6 + g 1) + (g 6 + g 2) + (g 6 + g 3) + (g 6 + g 4) + (g 6 + g 5)) = 6 * (g 0 + g 1 + g 2 + g 3 + g 4 + g 5 + g 6) -/ ring
  rw [e] at p
  --> p : 6 * ∑ i, w ‖x i - A1‖ ≤ ∑ i, ∑ i_1 < i, 1 / ‖x i - x i_1‖
  simp only [pot,coulomb,nu,List.map,List.sum_cons,List.sum_nil,Fin.sum_univ_seven,c] at p ⊢
  --> p : 6 * (w ‖x 0 - A1‖ + w ‖x 1 - A1‖ + w ‖x 2 - A1‖ + w ‖x 3 - A1‖ + w ‖x 4 - A1‖ + w ‖x 5 - A1‖ + w ‖x 6 - A1‖) ≤ ∑ i < 0, 1 / ‖x 0 - x i‖ + ∑ i < 1, 1 / ‖x 1 - x i‖ + ∑ i < 2, 1 / ‖x 2 - x i‖ + ∑ i < 3, 1 / ‖x 3 - x i‖ + ∑ i < 4, 1 / ‖x 4 - x i‖ + ∑ i < 5, 1 / ‖x 5 - x i‖ + ∑ i < 6, 1 / ‖x 6 - x i‖
  --> ⊢ (long)
  linarith
 have h:=le_of_tendsto' T fk
 --> h : ∫ (x : Fin 7 → Space), u x ≤ ∫ (x : Fin 7 → Space), kinetic states.mass ψ x
 rw [integral_sub ic V,integral_const_mul,S.2.2.2] at h
 --> h : c * 1 - ∫ (a : X), states.potential a * ψ a ^ 2 ≤ ∫ (x : Fin 7 → Space), kinetic states.mass ψ x
 rw [integral_add (ik S) V]
 --> ⊢ 70 / 9 - 7 * 19.9931 ≤ (∫ (a : Fin 7 → Space), kinetic states.mass ψ a) + ∫ (a : Fin 7 → Space), states.potential a * ψ a ^ 2
 simp only [c] at h; /-> h : (70 / 9 - 7 * 19.9931) * 1 - … ≤ … -/ linarith

lemma ip {ψ} (S:states.IsState ψ) {i j:Fin 7} (h:j < i):Integrable fun x:X=>1/‖x i-x j‖*ψ x^2 := by
 have H:=field 1 1 1 1 (by norm_num)
 --> H : ∀ (n : ℕ), (∀ (k : Fin 3), ContDiff ℝ 1 (G 1 1 1 1 n k)) ∧ ∀ (y : Space), ∃ d, (∀ (k : Fin 3), HasDerivAt (fun s => G 1 1 1 1 n k (y + s • EuclideanSpace.single k 1)) (d k) 0) ∧ 2 * (1 / rho n y - K 1 1 1 1 (rho n y) (rho n y)) + (1 / D 1 1 1 (rho n y)) ^ 2 ≤ ∑ k, d k ∧ ‖(1 / D 1 1 1 (rho n y) / rho n y) • y‖ ≤ 1 / D 1 1 1 (rho n y)
 let f:=fun n k (x:X)=>G 1 1 1 1 n k (x i-x j)
 have c (n k):ContDiff ℝ 1 (f n k):=((H n).1 k).comp (by fun_prop)
 let g:=fun n k x=>(fderiv ℝ (f n k) x (ee i k)-f n k x^2)/2
 have gi (n k):Integrable fun x=>g n k x*ψ x^2:=iq S (by
  --> n : ℕ;  k : Fin 3  ⊢ Continuous (g n k)
  have:=(c n k).continuous
  --> this : Continuous (f n k)
  have:=(c n k).continuous_fderiv (by simp)
  --> this : Continuous (fderiv ℝ (f n k))
  dsimp only [g]; /-> ⊢ Continuous fun x => ((fderiv ℝ (f n k) x) (ee i k) - f n k x ^ 2) / 2 -/ fun_prop)
 obtain ⟨M,m⟩:=((Set.finite_Iio 5001).image (B 1 1 1 1)).bddAbove
 --> M : ℝ;  m : M ∈ upperBounds (B 1 1 1 1 '' Set.Iio 5001)
 have l (n) (x:X):1/rho n (x i-x j) ≤ ∑k,g n k x+M := by
  obtain ⟨d,a,b,e⟩:=(H n).2 (x i-x j)
  --> d : Fin 3 → ℝ
  --> a : ∀ (k : Fin 3), HasDerivAt (fun s => G 1 1 1 1 n k (x i - x j + s • EuclideanSpace.single k 1)) (d k) 0
  --> b : 2 * (1 / rho n (x i - x j) - K 1 1 1 1 (rho n (x i - x j)) (rho n (x i - x j))) + (1 / D 1 1 1 (rho n (x i - x j))) ^ 2 ≤ ∑ k, d k
  --> e : ‖(1 / D 1 1 1 (rho n (x i - x j)) / rho n (x i - x j)) • (x i - x j)‖ ≤ 1 / D 1 1 1 (rho n (x i - x j))
  have u (k):fderiv ℝ (f n k) x (ee i k)=d k := by
   rw [←((c n k).differentiable (by simp) x).lineDeriv_eq_fderiv,←(a k).deriv]
   --> ⊢ lineDeriv ℝ (f n k) x (ee i k) = deriv (fun s => G 1 1 1 1 n k (x i - x j + s • EuclideanSpace.single k 1)) 0
   simp [lineDeriv,f,ee,add_sub_right_comm,h.ne]
  have v:=pow_le_pow_left₀ (norm_nonneg _) e 2
  --> v : ‖(1 / D 1 1 1 (rho n (x i - x j)) / rho n (x i - x j)) • (x i - x j)‖ ^ 2 ≤ (1 / D 1 1 1 (rho n (x i - x j))) ^ 2
  rw [EuclideanSpace.real_norm_sq_eq] at v
  --> v : ∑ i_1, (… • (x i - x j)).ofLp i_1 ^ 2 ≤ …
  change ∑k,f n k x^2 ≤ _ at v
  --> v : ∑ k, f n k x ^ 2 ≤ (1 / D 1 1 1 (rho n (x i - x j))) ^ 2
  obtain ⟨o,p,q,r⟩:=cell _ (rp n (x i-x j))
  --> o : ℕ;  p : o < 5001;  q : R o ≤ rho n (x i - x j);  r : o < 5000 → rho n (x i - x j) ≤ R (o + 1)
  have:=(kb 1 1 1 1 (by norm_num) (rp _ _) q r).trans (m ⟨o,p,rfl⟩)
  --> this : K 1 1 1 1 (rho n (x i - x j)) (rho n (x i - x j)) ≤ M
  simp only [g,u,Fin.sum_univ_three] at b v ⊢
  --> b : … ≤ d 0 + d 1 + d 2
  --> v : f n 0 x ^ 2 + f n 1 x ^ 2 + f n 2 x ^ 2 ≤ (1 / D 1 1 1 (rho n (x i - x j))) ^ 2
  --> ⊢ 1 / rho n (x i - x j) ≤ (d 0 - f n 0 x ^ 2) / 2 + (d 1 - f n 1 x ^ 2) / 2 + (d 2 - f n 2 x ^ 2) / 2 + M
  linarith
 let u:=fun n (x:X)=>1/rho n (x i-x j)*ψ x^2
 have ui (n):Integrable (u n):=iq S (continuous_const.div ((rc n).continuous.comp (by fun_prop)) fun _=>(rp _ _).ne')
 have ub:∃C,∀n,∫x,u n x ≤ C := by
  refine ⟨(∑k,∫x,fderiv ℝ ψ x (ee i k)^2/(2*1))+∫x,M*ψ x^2,fun n=>?_⟩
  --> n : ℕ
  --> ⊢ ∫ (x : X), u n x ≤ (∑ k, ∫ (x : Fin 7 → Space), (fderiv ℝ ψ x) (ee i k) ^ 2 / (2 * 1)) + ∫ (x : Fin 7 → Space), M * ψ x ^ 2
  have a:=integrable_finset_sum Finset.univ fun k _=>gi n k
  --> a : Integrable (fun a => ∑ i, g n i a * ψ a ^ 2) volume
  have b:=iq S (continuous_const (y:=M))
  --> b : Integrable (fun x => M * ψ x ^ 2) volume
  refine (integral_mono (ui n) (a.add b) fun x=>?_).trans ?_
  --> x : X  ⊢ u n x ≤ ((fun a => ∑ i, g n i a * ψ a ^ 2) + fun x => M * ψ x ^ 2) x
  · simp only [Pi.add_apply,←Finset.sum_mul,←add_mul]
    --> ⊢ u n x ≤ (∑ i, g n i x + M) * ψ x ^ 2
    exact mul_le_mul_of_nonneg_right (l n x) (sq_nonneg _)
  --> ⊢ ∫ (x : X), ((fun a => ∑ i, g n i a * ψ a ^ 2) + fun x => M * ψ x ^ 2) x ≤ …
  rw [integral_add' a b,integral_finset_sum _ fun k _=>gi n k]
  --> ⊢ (∑ i, ∫ (a : X), g n i a * ψ a ^ 2) + ∫ (a : X), M * ψ a ^ 2 ≤ …
  exact add_le_add (Finset.sum_le_sum fun k _=>ibp S (c n k) _) le_rfl
 obtain ⟨C,b⟩:=ub
 --> C : ℝ;  b : ∀ (n : ℕ), ∫ (x : X), u n x ≤ C
 have:=S.1.continuous
 --> this : Continuous ψ
 refine ⟨Measurable.aestronglyMeasurable (by fun_prop),?_⟩
 --> ⊢ HasFiniteIntegral (fun x => 1 / ‖x i - x j‖ * ψ x ^ 2) volume
 have e:∀ᵐx:X,‖1/‖x i-x j‖*ψ x^2‖ₑ=liminf (fun n=>‖u n x‖ₑ) atTop := by
  filter_upwards [an i j] with x a
  --> x : X;  a : j < i → x i ≠ x j
  exact (((tendsto_const_nhds (x:=(1:ℝ))).div (rt (x i-x j)) (by simpa [sub_eq_zero] using a h)).mul_const (ψ x^2)).enorm.liminf_eq.symm
 refine (lintegral_congr_ae e).trans_lt ((lintegral_liminf_le' fun n=>(ui n).1.enorm).trans_lt (lt_of_le_of_lt ?_ (ENNReal.ofReal_lt_top (r:=C))))
 --> ⊢ liminf (fun i => ∫⁻ (a : X), ‖u i a‖ₑ) atTop ≤ ENNReal.ofReal C
 refine liminf_le_of_frequently_le' (.of_forall fun n=>?_)
 --> n : ℕ  ⊢ ∫⁻ (a : X), ‖u n a‖ₑ ≤ ENNReal.ofReal C
 rw [←ofReal_integral_norm_eq_lintegral_enorm (ui n)]
 --> ⊢ ENNReal.ofReal (∫ (x : X), ‖u n x‖) ≤ ENNReal.ofReal C
 refine ENNReal.ofReal_le_ofReal (le_trans (le_of_eq ?_) (b n))
 --> ⊢ ∫ (x : X), ‖u n x‖ = ∫ (x : X), u n x
 congr 1; ext x; /-> x : X  ⊢ ‖u n x‖ = u n x -/ exact Real.norm_of_nonneg (mul_nonneg (one_div_pos.2 (rp _ _)).le (sq_nonneg _))
def rep (x:X):ℝ:=∑i,∑j∈Finset.Iio i,1/‖x i-x j‖
def Q (ψ:X→ℝ) (x:X):=kinetic states.mass ψ x+rep x*ψ x^2
lemma ms (i):states.mass i=1:=rfl
lemma qi {ψ} (S:states.IsState ψ):Integrable (Q ψ) := by
 refine (ik S).add ?_
 --> ⊢ Integrable (fun x => rep x * ψ x ^ 2) volume
 simp only [rep,Finset.sum_mul]
 --> ⊢ Integrable (fun x => ∑ x_1, ∑ i < x_1, 1 / ‖x x_1 - x i‖ * ψ x ^ 2) volume
 exact integrable_finset_sum _ fun i _=>integrable_finset_sum _ fun j h=>ip S (Finset.mem_Iio.1 h)
def sc (s:ℝ) (ψ:X→ℝ) (x:X):=√(s^21)*ψ (s•x)
lemma scale {ψ} (S:states.IsState ψ) {s:ℝ} (h:0<s) (h1:s ≤ 1):states.IsState (sc s ψ) ∧ (Integrable (Q ψ) → states.energy (sc s ψ) ≤ max 0 (s*(∫x,Q ψ x)+70/9)) := by
 have q:=Real.sq_sqrt (pow_pos h 21).le
 --> q : √(s ^ 21) ^ 2 = s ^ 21
 have ch (f:X→ℝ):∫x,s^21*f (s•x)=∫x,f x := by
  rw [integral_const_mul,Measure.integral_comp_smul]
  --> ⊢ s ^ 21 * |(s ^ Module.finrank ℝ X)⁻¹| • ∫ (x : X), f x = ∫ (x : X), f x
  simp [Module.finrank_pi_fintype,abs_of_pos h,h.ne']
 have T:states.IsState (sc s ψ) := by
  obtain ⟨a,b,⟨c,d,e,f⟩,g⟩:=S
  --> a : ContDiff ℝ (↑⊤) ψ;  b : HasCompactSupport ψ;  g : ∫ (x : Fin 7 → Space), ψ x ^ 2 = 1
  --> c : (molecule 7 5 nuclei).Allowed ψ;  d : PureSpin 5 ψ;  e : HasAxialMomentum 0 ψ
  --> f : HasSign (fun r => !₂[r.ofLp 0, -r.ofLp 1, r.ofLp 2]) 1 ψ
  refine ⟨by unfold sc; fun_prop,(b.comp_smul h.ne').mul_left,⟨?_,?_,?_,?_⟩,?_⟩
  --> ⊢ (molecule 7 5 nuclei).Allowed (sc s ψ)
  · intro i j u v x
    --> i j : Fin 7;  u : i ≠ j;  v : ↑i < 5 ↔ ↑j < 5;  x : Fin 7 → Space
    --> ⊢ sc s ψ (x ∘ ⇑(Equiv.swap i j)) = -sc s ψ x
    exact (congrArg (√(s^21)*·) (c i j u v (s•x))).trans (mul_neg _ _)
  --> ⊢ PureSpin 5 (sc s ψ)
  · intro j u x
    --> j : Fin 7;  u : 5 ≤ ↑j;  x : Fin 7 → Space
    --> ⊢ sc s ψ x = ∑ i with ↑i < 5, sc s ψ (x ∘ ⇑(Equiv.swap i j))
    unfold sc; rw [d j u (s•x),Finset.mul_sum]; /-> ⊢ ∑ i with ↑i < 5, √(s ^ 21) * ψ ((s • x) ∘ ⇑(Equiv.swap i j)) = ∑ i with ↑i < 5, √(s ^ 21) * ψ (s • x ∘ ⇑(Equiv.swap i j)) -/ rfl
  --> ⊢ HasAxialMomentum 0 (sc s ψ)
  · intro t x
    --> t : ℝ;  x : Fin 7 → Space
    --> ⊢ sc s ψ (rotateAboutZ t ∘ x) + sc s ψ (rotateAboutZ (-t) ∘ x) = 2 * Real.cos (↑0 * t) * sc s ψ x
    have r (t):s•(rotateAboutZ t∘x)=rotateAboutZ t∘(s•x) := by
     ext i k; /-> i : Fin 7;  k : Fin 3  ⊢ ((s • rotateAboutZ t ∘ x) i).ofLp k = ((rotateAboutZ t ∘ (s • x)) i).ofLp k -/ fin_cases k <;> simp [rotateAboutZ] <;> ring
    simp only [sc,r]; /-> ⊢ √(s ^ 21) * ψ (rotateAboutZ t ∘ (s • x)) + √(s ^ 21) * ψ (rotateAboutZ (-t) ∘ (s • x)) = 2 * Real.cos (↑0 * t) * (√(s ^ 21) * ψ (s • x)) -/ linear_combination √(s^21)*e t (s•x)
  --> ⊢ HasSign (fun r => !₂[r.ofLp 0, -r.ofLp 1, r.ofLp 2]) 1 (sc s ψ)
  · intro x
    --> x : Fin 7 → Space  ⊢ sc s ψ ((fun r => !₂[r.ofLp 0, -r.ofLp 1, r.ofLp 2]) ∘ x) = 1 * sc s ψ x
    unfold sc; rw [mul_left_comm,←f (s•x)]; congr 2
    --> ⊢ s • (fun r => !₂[r.ofLp 0, -r.ofLp 1, r.ofLp 2]) ∘ x = (fun r => !₂[r.ofLp 0, -r.ofLp 1, r.ofLp 2]) ∘ (s • x)
    ext i k; /-> i : Fin 7;  k : Fin 3  ⊢ ((s • …) i).ofLp k = ((… ∘ (s • x)) i).ofLp k -/ fin_cases k <;> simp
  --> ⊢ ∫ (x : Fin 7 → Space), sc s ψ x ^ 2 = 1
  · simp only [sc,mul_pow,q]; /-> ⊢ ∫ (x : Fin 7 → Space), s ^ 21 * ψ (s • x) ^ 2 = 1 -/ exact (ch (ψ ·^2)).trans g
 refine ⟨T,?_⟩
 --> ⊢ Integrable (Q ψ) volume → states.energy (sc s ψ) ≤ max 0 ((s * ∫ (x : X), Q ψ x) + 70 / 9)
 have k (x):kinetic states.mass (sc s ψ) x=s^23*kinetic states.mass ψ (s•x) := by
  have d:HasFDerivAt (sc s ψ) _ x:=((S.1.differentiable (by simp) (s•x)).hasFDerivAt.comp x ((hasFDerivAt_id (𝕜:=ℝ) x).const_smul s)).const_mul √(s^21)
  --> d : HasFDerivAt (sc s ψ) (√(s ^ 21) • fderiv ℝ ψ (s • x) ∘SL (s • ContinuousLinearMap.id ℝ (Fin 7 → Space))) x
  simp only [kinetic,d.fderiv,Finset.mul_sum]
  --> ⊢ ∑ x_1, ∑ x_2, (√(s ^ 21) • fderiv ℝ ψ (s • x) ∘SL (s • ContinuousLinearMap.id ℝ (Fin 7 → Space))) (Pi.single x_1 (EuclideanSpace.single x_2 1)) ^ 2 / (2 * states.mass x_1) = ∑ x_1, ∑ i, s ^ 23 * ((fderiv ℝ ψ (s • x)) (Pi.single x_1 (EuclideanSpace.single i 1)) ^ 2 / (2 * states.mass x_1))
  congr! 2; simp [mul_pow,q]; /-> x✝¹ : Fin 7;  a✝¹ : x✝¹ ∈ Finset.univ;  x✝ : Fin 3;  a✝ : x✝ ∈ Finset.univ  ⊢ s ^ 21 * (s ^ 2 * (fderiv ℝ ψ (s • x)) (Pi.single x✝¹ (EuclideanSpace.single x✝ 1)) ^ 2) / (2 * states.mass x✝¹) = s ^ 23 * ((fderiv ℝ ψ (s • x)) (Pi.single x✝¹ (EuclideanSpace.single x✝ 1)) ^ 2 / (2 * states.mass x✝¹)) -/ ring
 intro I
 --> I : Integrable (Q ψ) volume
 unfold Particles.energy
 --> ⊢ ∫ (x : Fin 7 → Space), kinetic states.mass (sc s ψ) x + states.potential x * sc s ψ x ^ 2 ≤ …
 by_cases j:Integrable fun x=>kinetic states.mass (sc s ψ) x+states.potential x*sc s ψ x^2
 swap; rw [integral_undef j]; /-> j : ¬Integrable (fun x => kinetic states.mass (sc s ψ) x + states.potential x * sc s ψ x ^ 2) volume  ⊢ 0 ≤ max 0 ((s * ∫ (x : X), Q ψ x) + 70 / 9) -/ exact le_max_left _ _
 --> j : Integrable (fun x => kinetic states.mass (sc s ψ) x + states.potential x * sc s ψ x ^ 2) volume
 have a:=I.const_mul s
 --> a : Integrable (fun x => s * Q ψ x) volume
 have b:=iq S (continuous_const (y:=70/9))
 --> b : Integrable (fun x => 70 / 9 * ψ x ^ 2) volume
 refine le_max_of_le_right ((integral_mono j (((a.add b).comp_smul h.ne').const_mul (s^21)) fun x=>?_).trans ?_)
 --> x : Fin 7 → Space  ⊢ … ≤ s ^ 21 * ((fun x => s * Q ψ x) + fun x => 70 / 9 * ψ x ^ 2) (s • x)
 · have r:rep x=s*rep (s•x) := by
    simp only [rep,Finset.mul_sum,Pi.smul_apply,←smul_sub,norm_smul,Real.norm_of_nonneg h.le]
    --> ⊢ ∑ i, ∑ j < i, 1 / ‖x i - x j‖ = ∑ x_1, ∑ i < x_1, s * (1 / (s * ‖x x_1 - x i‖))
    congr! 2; /-> x✝¹ : Fin 7;  a✝¹ : x✝¹ ∈ Finset.univ;  x✝ : Fin 7;  a✝ : x✝ ∈ Finset.Iio x✝¹  ⊢ 1 / ‖x x✝¹ - x x✝‖ = s * (1 / (s * ‖x x✝¹ - x x✝‖)) -/ field_simp
   have p:states.potential x ≤ s*rep (s•x)+70/9 := by
    rw [←r,pot]
    --> ⊢ coulomb nuclei x + 70 / 9 ≤ rep x + 70 / 9
    refine add_le_add (Finset.sum_le_sum fun i _=>sub_le_self _ ?_) le_rfl
    --> i : Fin 7;  x✝ : i ∈ Finset.univ  ⊢ 0 ≤ (List.map (fun n => n.1 / ‖x i - n.2‖) nuclei).sum
    simp [nu]; /-> ⊢ 0 ≤ 7 / ‖x i - A1‖ + 2 / ‖x i - A2‖ -/ positivity
   have z:0 ≤ kinetic states.mass ψ (s•x) := by simp only [kinetic,ms]; /-> ⊢ 0 ≤ ∑ i, ∑ k, (fderiv ℝ ψ (s • x)) (Pi.single i (EuclideanSpace.single k 1)) ^ 2 / (2 * 1) -/ positivity
   simp only [k,Pi.add_apply,Q,sc,mul_pow,q]
   --> ⊢ s ^ 23 * kinetic states.mass ψ (s • x) + states.potential x * (s ^ 21 * ψ (s • x) ^ 2) ≤ s ^ 21 * (s * (kinetic states.mass ψ (s • x) + rep (s • x) * ψ (s • x) ^ 2) + 70 / 9 * ψ (s • x) ^ 2)
   grw [p,pow_le_pow_of_le_one h.le h1 (show 22 ≤ 23 by simp)]
   --> ⊢ s ^ 22 * kinetic states.mass ψ (s • x) + (s * rep (s • x) + 70 / 9) * (s ^ 21 * ψ (s • x) ^ 2) ≤ …
   linarith
 --> ⊢ ∫ (x : Fin 7 → Space), s ^ 21 * ((fun x => s * Q ψ x) + fun x => 70 / 9 * ψ x ^ 2) (s • x) ≤ (s * ∫ (x : X), Q ψ x) + 70 / 9
 · rw [ch,integral_add' a b,integral_const_mul,integral_const_mul,S.2.2.2,mul_one]
def Ok (E:ℝ):=∃ψ:Fin 4→X→ℝ,∀c:Fin 4→ℝ,∑a,c a^2=1→states.IsState (∑a,c a•ψ a)∧states.energy (∑a,c a•ψ a) ≤ E
lemma upp {E} (h:Ok E):Ok 7.778 := by
 obtain ⟨ψ,h⟩:=h
 --> ψ : Fin 4 → X → ℝ
 --> h : ∀ (c : Fin 4 → ℝ), ∑ a, c a ^ 2 = 1 → states.IsState (∑ a, c a • ψ a) ∧ states.energy (∑ a, c a • ψ a) ≤ E
 have S (a):states.IsState (ψ a) := by simpa using (h (fun b=>if b=a then 1 else 0) (by simp)).1
 let C:=∫x,∑a,Q (ψ a) x
 obtain ⟨s,p,l⟩:=exists_pos_mul_lt (show (0:ℝ)<0.0001 by norm_num) (|C|+1)
 --> s : ℝ;  p : 0 < s;  l : (|C| + 1) * s < 1e-4
 refine ⟨fun a=>sc s (ψ a),fun c n=>?_⟩
 --> c : Fin 4 → ℝ;  n : ∑ a, c a ^ 2 = 1
 --> ⊢ states.IsState (∑ a, c a • (fun a => sc s (ψ a)) a) ∧ states.energy (∑ a, c a • (fun a => sc s (ψ a)) a) ≤ 7.778
 have e:∑a,c a•sc s (ψ a)=sc s (∑a,c a•ψ a) := by ext x; /-> x : X  ⊢ (∑ a, c a • sc s (ψ a)) x = sc s (∑ a, c a • ψ a) x -/ simp [sc,Finset.mul_sum,mul_left_comm]
 have T:=(h c n).1
 --> T : states.IsState (∑ a, c a • ψ a)
 obtain ⟨a,b⟩:=scale T p (by nlinarith [abs_nonneg C])
 --> a : states.IsState (sc s (∑ a, c a • ψ a))
 --> b : Integrable (Q (∑ a, c a • ψ a)) volume → states.energy (sc s (∑ a, c a • ψ a)) ≤ max 0 ((s * ∫ (x : X), Q (∑ a, c a • ψ a) x) + 70 / 9)
 have cs (f:Fin 4→ℝ):(∑a,c a*f a)^2 ≤ ∑a,f a^2 := by simpa [n] using Finset.sum_mul_sq_le_sq_mul_sq .univ c f
 have m:∫x,Q (∑a,c a•ψ a) x ≤ C := by
  refine integral_mono (qi T) (integrable_finset_sum _ fun a _=>qi (S a)) fun x=>?_
  --> x : X  ⊢ Q (∑ a, c a • ψ a) x ≤ ∑ a, Q (ψ a) x
  simp only [Q,Finset.sum_add_distrib]
  --> ⊢ kinetic states.mass (∑ a, c a • ψ a) x + rep x * (∑ a, c a • ψ a) x ^ 2 ≤ ∑ x_1, kinetic states.mass (ψ x_1) x + ∑ x_1, rep x * ψ x_1 x ^ 2
  apply add_le_add
  --> ⊢ kinetic states.mass (∑ a, c a • ψ a) x ≤ ∑ x_1, kinetic states.mass (ψ x_1) x
  · have d:=HasFDerivAt.sum (u:=.univ) fun a _=>((S a).1.differentiable (by simp) x).hasFDerivAt.const_smul (c a)
    --> d : HasFDerivAt (∑ i, c i • ψ i) (∑ i, c i • fderiv ℝ (ψ i) x) x
    simp only [kinetic,d.fderiv,ms]
    --> ⊢ ∑ x_1, ∑ k, (∑ i, c i • fderiv ℝ (ψ i) x) (Pi.single x_1 (EuclideanSpace.single k 1)) ^ 2 / (2 * 1) ≤ ∑ x_1, ∑ i, ∑ k, (fderiv ℝ (ψ x_1) x) (Pi.single i (EuclideanSpace.single k 1)) ^ 2 / (2 * 1)
    refine (Finset.sum_le_sum fun i _=>?_).trans Finset.sum_comm.le
    --> i : Fin 7;  x✝ : i ∈ Finset.univ
    --> ⊢ ∑ k, (∑ i, c i • fderiv ℝ (ψ i) x) … ^ 2 / (2 * 1) ≤ ∑ y, ∑ k, (fderiv ℝ (ψ y) x) (Pi.single i (EuclideanSpace.single k 1)) ^ 2 / (2 * 1)
    refine (Finset.sum_le_sum fun k _=>?_).trans Finset.sum_comm.le
    --> k : Fin 3;  x✝ : k ∈ Finset.univ
    --> ⊢ (∑ i, c i • fderiv ℝ (ψ i) x) (Pi.single i (EuclideanSpace.single k 1)) ^ 2 / (2 * 1) ≤ ∑ y, (fderiv ℝ (ψ y) x) (Pi.single i (EuclideanSpace.single k 1)) ^ 2 / (2 * 1)
    rw [←Finset.sum_div]; gcongr; /-> ⊢ … ≤ ∑ i_1, (fderiv ℝ (ψ i_1) x) … ^ 2 -/ simpa using cs _
  --> ⊢ rep x * (∑ a, c a • ψ a) x ^ 2 ≤ ∑ x_1, rep x * ψ x_1 x ^ 2
  · rw [←Finset.mul_sum]
    --> ⊢ rep x * (∑ a, c a • ψ a) x ^ 2 ≤ rep x * ∑ i, ψ i x ^ 2
    exact mul_le_mul_of_nonneg_left (by simpa using cs _) (by unfold rep; /-> ⊢ 0 ≤ ∑ i, ∑ j < i, 1 / ‖x i - x j‖ -/ positivity)
 rw [e]
 --> ⊢ states.IsState (sc s (∑ a, c a • ψ a)) ∧ states.energy (sc s (∑ a, c a • ψ a)) ≤ 7.778
 exact ⟨a,(b (qi T)).trans (max_le (by norm_num) (by nlinarith [le_abs_self C]))⟩
theorem main : Facts → Claim (-132.174) ∧ ¬Claim (7.7781) := by
 intro F
 --> F : Facts
 have l (E) (h:Ok E):-132.174 ≤ E := by
  obtain ⟨ψ,h⟩:=h
  --> ψ : Fin 4 → X → ℝ
  --> h : ∀ (c : Fin 4 → ℝ), ∑ a, c a ^ 2 = 1 → states.IsState (∑ a, c a • ψ a) ∧ states.energy (∑ a, c a • ψ a) ≤ E
  obtain ⟨a,b⟩:=h (fun b=>if b=0 then 1 else 0) (by simp)
  --> a : states.IsState (∑ a, (if a = 0 then 1 else 0) • ψ a)
  --> b : states.energy (∑ a, (if a = 0 then 1 else 0) • ψ a) ≤ E
  linarith [low F a]
 have e:quantity=sInf {E|Ok E}:=rfl
 simp only [Claim,e,not_le]
 --> ⊢ -132.174 ≤ sInf {E | Ok E} ∧ sInf {E | Ok E} < 7.7781
 rcases Set.eq_empty_or_nonempty {E|Ok E} with h|h
 --> h : {E | Ok E} = ∅
 · rw [h]; /-> ⊢ -132.174 ≤ sInf ∅ ∧ sInf ∅ < 7.7781 -/ norm_num
 --> h : {E | Ok E}.Nonempty
 · exact ⟨le_csInf h l,(csInf_le (s:={E|Ok E}) ⟨_,l⟩ (upp h.choose_spec)).trans_lt (by norm_num)⟩
```
